# Entropy of the hard-core gas on the cubic lattice: a lower bound proved in Lean

## Problem

Let N(L) be the number of subsets of an L by L by L cube of the cubic lattice that contain no two nearest neighbours. The number is the entropy per site: the limit of log N(L) / L³, with the natural logarithm.

## Result

The exact value is at least 0.362246678.

## The claim in Lean 4

```lean
import Mathlib

namespace Problem

noncomputable section

abbrev Site := Fin 3 → ℤ

def cube (L : ℕ) : Finset Site := Fintype.piFinset fun _ => Finset.Ico (0 : ℤ) L

def Independent (S : Finset Site) : Prop := ∀ x ∈ S, ∀ i : Fin 3, x + Pi.single i 1 ∉ S

open Classical in
def count (L : ℕ) : ℕ := ((cube L).powerset.filter Independent).card

end

end Problem

noncomputable def value : ℝ :=
  Filter.limsup (fun L : ℕ => Real.log (Problem.count L) / (L : ℝ) ^ 3) Filter.atTop

def Lower (b : ℝ) : Prop := b ≤ value

def Upper (b : ℝ) : Prop := value ≤ b
```

## Numerical facts

These assertions were checked in ball arithmetic. The proof assumes them, as the proposition `Facts` about exact real numbers, with their definitions in the namespace `Numerics`. A body of `...` stands for an array in the certificate.

```python
def gn(i: Nat, j: Nat) -> Nat: ...
def pp(i: Nat) -> Nat: ...
def vv(i: Nat) -> Nat: ...
def ff(i: Nat, j: Nat) -> Real: ...
def zz(i: Nat, j: Nat) -> Real: ...
Q=911
def g(a: Nat, b: Nat) -> Real: return 0 if a==2 and b==2 else gn(min(a,b),max(a,b))/Q
def em(a: Nat) -> Nat: return 8 if a==4 else a+a//2
@table(9,9)
def h1(a: Nat, b: Nat) -> Real: return g(a//3,b//3)*g(a%3,b%3)
def h0(a: Nat, b: Nat) -> Real: return h1(em(a),em(b))
@table(5,5)
def Hn(a: Nat, b: Nat) -> Nat: return (gn(em(a)//3,em(b)//3)*gn(em(a)%3,em(b)%3))**2*2**20//Q**2*2**8//Q**2+1
def dg(a: Nat, i: Nat) -> Nat: return a//5**i%5
def rot(j: Nat, a: Nat) -> Nat: return a if j==0 else min(a,rot(j-1,a//5+a%5*48828125))
def sw(j: Nat, a: Nat) -> Nat: return 0 if j==0 else 5*sw(j-1,a//5)+(3-a%5 if a%5==1 or a%5==2 else a%5)
def rv(j: Nat, a: Nat, b: Nat) -> Nat: return b if j==0 else rv(j-1,a//5,5*b+a%5)
def di(a: Nat) -> Nat: return min(rot(11,a),rot(11,rv(12,a,0)))
@table(5**12)
def can(a: Nat) -> Nat: return min(di(a),di(sw(12,a)))
@table(5**12)
def cum(a: Nat) -> Nat: return 0 if a==0 else cum(a-1)+(1 if can(a)==a else 0)
@table(5**12)
def x(a: Nat) -> Nat: return vv(cum(can(a)))%2**22*2**(vv(cum(can(a)))//2**22)+1
def y0(a: Nat, b: Nat) -> Nat: return x(b)
@table(5,48828125)
def y1(a: Nat, b: Nat) -> Nat: return sum(Hn(a%5,t)*y0(a//5,5*b+t) for t in range(5))//1073741824+1
def y2(a: Nat, b: Nat) -> Nat: return sum(Hn(a%5,t)*y1(a//5,5*b+t) for t in range(5))//1073741824+1
@table(125,1953125)
def y3(a: Nat, b: Nat) -> Nat: return sum(Hn(a%5,t)*y2(a//5,5*b+t) for t in range(5))//1073741824+1
def y4(a: Nat, b: Nat) -> Nat: return sum(Hn(a%5,t)*y3(a//5,5*b+t) for t in range(5))//1073741824+1
@table(3125,78125)
def y5(a: Nat, b: Nat) -> Nat: return sum(Hn(a%5,t)*y4(a//5,5*b+t) for t in range(5))//1073741824+1
def y6(a: Nat, b: Nat) -> Nat: return sum(Hn(a%5,t)*y5(a//5,5*b+t) for t in range(5))//1073741824+1
@table(78125,3125)
def y7(a: Nat, b: Nat) -> Nat: return sum(Hn(a%5,t)*y6(a//5,5*b+t) for t in range(5))//1073741824+1
def y8(a: Nat, b: Nat) -> Nat: return sum(Hn(a%5,t)*y7(a//5,5*b+t) for t in range(5))//1073741824+1
@table(1953125,125)
def y9(a: Nat, b: Nat) -> Nat: return sum(Hn(a%5,t)*y8(a//5,5*b+t) for t in range(5))//1073741824+1
def y10(a: Nat, b: Nat) -> Nat: return sum(Hn(a%5,t)*y9(a//5,5*b+t) for t in range(5))//1073741824+1
@table(48828125,5)
def y11(a: Nat, b: Nat) -> Nat: return sum(Hn(a%5,t)*y10(a//5,5*b+t) for t in range(5))//1073741824+1
def y12(a: Nat, b: Nat) -> Nat: return sum(Hn(a%5,t)*y11(a//5,5*b+t) for t in range(5))//1073741824+1
@table(5,5)
def H(a: Nat, b: Nat) -> Real: return h0(a,b)**2
@table(5,5)
def nz(a: Nat, b: Nat) -> Nat: return 0 if H(a,b)==0 else 1
lam=y12(0,0)/x(0)*1.000008
def ok(a: Nat) -> Nat: return 1 if prod(nz(dg(a,i),dg(a,(i+1)%12)) for i in range(12))==0 or prod(H(dg(a,i),dg(a,(i+1)%12)) for i in range(12))*y12(a,0)<=lam*x(rv(12,a,0)) else 0
def F(a: Nat, b: Nat) -> Real: return ff(min(a,b),max(a,b))
@table(1936,1936)
def E0(a: Nat, b: Nat) -> Real: return F(a//44,b//44)*F(a%44,b%44) if pp(a//44)%8==pp(a%44)%8 and pp(b//44)%8==pp(b%44)%8 else 0
def K(a: Nat, b: Nat) -> Real: return F(a,b)*h1(pp(a)%8,pp(b)%8)
@table(1936,1936)
def E1(a: Nat, b: Nat) -> Real: return sum(E0(a,c)*E0(c,b) for c in range(1936)) if pp(a//44)%8==pp(a%44)%8 else 0
@table(1936,1936)
def E2(a: Nat, b: Nat) -> Real: return sum(E1(a,c)*E1(c,b) for c in range(1936)) if pp(a//44)%8==pp(a%44)%8 else 0
@table(1936,1936)
def E3(a: Nat, b: Nat) -> Real: return sum(E2(a,c)*E2(c,b) for c in range(1936)) if pp(a//44)%8==pp(a%44)%8 else 0
@table(1936,1936)
def E4(a: Nat, b: Nat) -> Real: return sum(E3(a,c)*E3(c,b) for c in range(1936)) if pp(a//44)%8==pp(a%44)%8 else 0
@table(1936,1936)
def E5(a: Nat, b: Nat) -> Real: return sum(E4(a,c)*E4(c,b) for c in range(1936)) if pp(a//44)%8==pp(a%44)%8 else 0
@table(1936,1936)
def E6(a: Nat, b: Nat) -> Real: return sum(E5(a,c)*E5(c,b) for c in range(1936)) if pp(a//44)%8==pp(a%44)%8 else 0
t0=sum(E6(a,a) for a in range(1936))
n0=sum(zz(a,b)*zz(a,b) for a in range(44) for b in range(44))
n1=sum(zz(a,b)*zz(c,d)*(h1(pp(a)%8,pp(b)%8)*(K(a,c)*K(b,d))*h1(pp(c)%8,pp(d)%8)) for a in range(44) for b in range(44) for c in range(44) for d in range(44))
assert all(H(a,b)<=Hn(a,b)/268435456 for a in range(5) for b in range(5))
assert all(ok(a)==1 for a in range(5**12))
assert 0<lam and 0<t0 and 0<n0 and 0<n1 and 0.362246678<=show(log(n1/n0)-log(t0)/64-log(4**12*lam)/12)
```

The certificate's arrays, by value or by size: vv: 5115216; gn = [[911, 906, 910], [906, 0, 910], [910, 910, 0]]; pp: 44; ff: 44 × 44; zz: 44 × 44.

The calls to `show` printed:

```text
[0.3622466785937744925847297 +/- 3.83e-26]
```

## Proof

Comments that start with `-->` or `/->` are Lean's own output: what is new in the first goal and its hypotheses before the next tactic, apart from very long entries. In them, … is a subterm that hasn't changed since that goal or hypothesis was last shown.

```lean
section -- Base

noncomputable section
open Finset Matrix Classical Filter
section
variable {S : Type} [Fintype S] [DecidableEq S]
lemma path_sum (A : Matrix S S ℝ) (n : ℕ) (x y : S) : (A^(n+1)) x y =
    ∑ f : Fin n → S, ∏ i, A ((Fin.cons x f : Fin (n+1) → S) i) ((Fin.snoc f y : Fin (n+1) → S) i) := by
  induction n generalizing x with
  | zero => simp [Fin.snoc]
  | succ n h =>
    rw [pow_succ', Matrix.mul_apply, ← (Fin.consEquiv _).sum_comp, Fintype.sum_prod_type]
    simp [h, mul_sum, Fin.consEquiv, ← Fin.cons_snoc_eq_snoc_cons, Fin.prod_univ_succ (n := n+1)]
lemma loop_sum (A : Matrix S S ℝ) (U : S → S) (n : ℕ) [h : NeZero n] : ∑ x, (A^n) x (U x) =
    ∑ f : Fin n → S, ∏ i, A (f i) (U^[(i.1+1)/n] (f (i+1))) := by
  obtain ⟨n, rfl⟩ := Nat.exists_eq_add_one_of_ne_zero h.1
  --> h : NeZero (n + 1)
  --> ⊢ ∑ x, (A ^ (n + 1)) x (U x) = ∑ f, ∏ i, A (f i) (U^[(↑i + 1) / (n + 1)] (f (i + 1)))
  rw [← (Fin.consEquiv _).sum_comp, Fintype.sum_prod_type]
  --> ⊢ ∑ x, (A ^ (n + 1)) x (U x) = ∑ x, ∑ y, ∏ i, A ((Fin.consEquiv fun i => S) (x, y) i) (U^[(↑i + 1) / (n + 1)] ((Fin.consEquiv fun i => S) (x, y) (i + 1)))
  simp only [path_sum]
  --> ⊢ ∑ x, ∑ f, ∏ i, A (Fin.cons x f i) (Fin.snoc f (U x) i) = …
  congr! 4 with x _ f _ i
  --> x : S;  a✝² : x ∈ univ;  f : Fin n → S;  a✝¹ : f ∈ univ;  i : Fin (n + 1);  a✝ : i ∈ univ
  --> ⊢ Fin.snoc f (U x) i = U^[(↑i + 1) / (n + 1)] ((Fin.consEquiv fun i => S) (x, f) (i + 1))
  induction i using Fin.lastCases <;> simp [Nat.div_eq_of_lt]
lemma spec {K : Type} [RCLike K] {A : Matrix S S K} (h : A.IsHermitian) : ∃ e : S → ℝ,
    (∀ c, RCLike.re (A^c).trace = ∑ i, e i^c) ∧ ∀ v : S → K, ∃ w : S → ℝ, ∀ c, RCLike.re (star v ⬝ᵥ (A^c) *ᵥ v) = ∑ i, w i^2 * e i^c := by
  have e (c : ℕ) := congrArg (·^c) h.spectral_theorem
  --> e : ∀ (c : ℕ), A ^ c = ((Unitary.conjStarAlgAut K (Matrix S S K)) h.eigenvectorUnitary) (diagonal (RCLike.ofReal ∘ h.eigenvalues)) ^ c
  simp only [← map_pow, diagonal_pow] at e
  --> e : ∀ (c : ℕ), A ^ c = … (diagonal (RCLike.ofReal ∘ h.eigenvalues ^ c))
  simp only [Unitary.conjStarAlgAut_apply] at e
  --> e : ∀ (c : ℕ), A ^ c = ↑h.eigenvectorUnitary * diagonal (RCLike.ofReal ∘ h.eigenvalues ^ c) * star ↑h.eigenvectorUnitary
  refine ⟨h.eigenvalues, fun c => ?_, fun v => ⟨fun i => ‖(star h.eigenvectorUnitary.1 *ᵥ v) i‖, fun c => ?_⟩⟩
  --> c : ℕ  ⊢ RCLike.re (A ^ c).trace = ∑ i, h.eigenvalues i ^ c
  · rw [e, trace_mul_cycle]; /-> ⊢ RCLike.re (star ↑h.eigenvectorUnitary * ↑h.eigenvectorUnitary * diagonal (RCLike.ofReal ∘ h.eigenvalues ^ c)).trace = ∑ i, h.eigenvalues i ^ c -/ simp
  --> v : S → K;  c : ℕ
  --> ⊢ RCLike.re (star v ⬝ᵥ A ^ c *ᵥ v) = ∑ i, (fun i => ‖(star ↑h.eigenvectorUnitary *ᵥ v) i‖) i ^ 2 * h.eigenvalues i ^ c
  · rw [e, ← mulVec_mulVec, ← mulVec_mulVec, dotProduct_mulVec, ← conjTranspose_conjTranspose h.eigenvectorUnitary.1, ← star_mulVec]
    --> ⊢ RCLike.re (star ((↑h.eigenvectorUnitary)ᴴ *ᵥ v) ⬝ᵥ diagonal (RCLike.ofReal ∘ h.eigenvalues ^ c) *ᵥ star (↑h.eigenvectorUnitary)ᴴᴴ *ᵥ v) = ∑ i, (fun i => ‖(star (↑h.eigenvectorUnitary)ᴴᴴ *ᵥ v) i‖) i ^ 2 * h.eigenvalues i ^ c
    simp only [dotProduct, mulVec_diagonal, map_sum, star_eq_conjTranspose, conjTranspose_conjTranspose]
    --> ⊢ ∑ x, RCLike.re (star ((↑h.eigenvectorUnitary)ᴴ *ᵥ v) x * ((RCLike.ofReal ∘ h.eigenvalues ^ c) x * ((↑h.eigenvectorUnitary)ᴴ *ᵥ v) x)) = ∑ x, ‖((↑h.eigenvectorUnitary)ᴴ *ᵥ v) x‖ ^ 2 * h.eigenvalues x ^ c
    congr! 1 with i
    --> i : S;  a✝ : i ∈ univ
    --> ⊢ RCLike.re (star ((↑h.eigenvectorUnitary)ᴴ *ᵥ v) i * ((RCLike.ofReal ∘ h.eigenvalues ^ c) i * ((↑h.eigenvectorUnitary)ᴴ *ᵥ v) i)) = ‖((↑h.eigenvectorUnitary)ᴴ *ᵥ v) i‖ ^ 2 * h.eigenvalues i ^ c
    rw [mul_left_comm, mul_comm]; /-> ⊢ RCLike.re (… * ((↑h.eigenvectorUnitary)ᴴ *ᵥ v) i * …) = … -/ simp [RCLike.conj_mul]
lemma tr_pow {A : Matrix S S ℝ} (h : A.IsHermitian) {c m : ℕ} (hc : Even c) (hm : 0 < m) :
    0 ≤ (A^c).trace ∧ (A^(c*m)).trace ≤ (A^c).trace^m := by
  obtain ⟨e, h, -⟩ := spec h
  --> e : S → ℝ;  h : ∀ (c : ℕ), RCLike.re (A ^ c).trace = ∑ i, e i ^ c
  simp only [RCLike.re_to_real] at h
  --> h : ∀ (c : ℕ), (A ^ c).trace = ∑ i, e i ^ c
  have p (i) (_ : i ∈ univ) := hc.pow_nonneg (e i)
  --> p : ∀ i ∈ univ, 0 ≤ e i ^ c
  obtain ⟨m, rfl⟩ := Nat.exists_eq_add_one_of_ne_zero hm.ne'
  --> hm : 0 < m + 1  ⊢ 0 ≤ (A ^ c).trace ∧ (A ^ (c * (m + 1))).trace ≤ (A ^ c).trace ^ (m + 1)
  rw [h, h, pow_succ, mul_sum]
  --> ⊢ 0 ≤ ∑ i, e i ^ c ∧ ∑ i, e i ^ (c * (m + 1)) ≤ ∑ i, (∑ i, e i ^ c) ^ m * e i ^ c
  refine ⟨sum_nonneg p, sum_le_sum fun i hi => ?_⟩
  --> i : S;  hi : i ∈ univ  ⊢ e i ^ (c * (m + 1)) ≤ (∑ i, e i ^ c) ^ m * e i ^ c
  have := p i hi
  --> this : 0 ≤ e i ^ c
  rw [pow_mul, pow_succ]; gcongr; /-> ⊢ e i ^ c ≤ ∑ i, e i ^ c -/ exact single_le_sum p hi
def adj (R : S → S → Prop) : Matrix S S ℝ := of fun x y => if R x y then 1 else 0
def Per (R : S → S → Prop) (U : S → S) (c : ℕ) := {f : ℕ → S // ∀ z, R (f z) (f (z+1)) ∧ f (z+c) = U (f z)}
end
lemma Per.red {S R U c} (f : @Per S R U c) (z) : U^[z/c] (f.1 (z%c)) = f.1 z := by
  conv_rhs => rw [← Nat.mod_add_div z c]
  --> ⊢ U^[z / c] (↑f (z % c)) = ↑f (z % c + c * (z / c))
  induction z/c with
  --> ⊢ U^[0] (↑f (z % c)) = ↑f (z % c + c * 0)
  | zero => rfl
  --> n : ℕ;  h : U^[n] (↑f (z % c)) = ↑f (z % c + c * n)
  --> ⊢ U^[n + 1] (↑f (z % c)) = ↑f (z % c + c * (n + 1))
  | succ n h => rw [Function.iterate_succ_apply', h, ← (f.2 _).2]; /-> ⊢ ↑f (z % c + c * n + c) = ↑f (z % c + c * (n + 1)) -/ ring_nf
def perE {S : Type} {R : S → S → Prop} {U} (h : ∀ x y, R x y → R (U x) (U y)) (c) [NeZero c] :
    Per R U c ≃ {f : Fin c → S // ∀ i, R (f i) (U^[(i.1+1)/c] (f (i+1)))} where
  toFun f := ⟨fun i => f.1 i, fun i => by simpa [Fin.val_add, f.red] using (f.2 i).1⟩
  invFun f := ⟨fun z => U^[z/c] (f.1 (Fin.ofNat c z)), fun z => ⟨by
    --> ⊢ R ((fun z => U^[z / c] (↑f (Fin.ofNat c z))) z) ((fun z => U^[z / c] (↑f (Fin.ofNat c z))) (z + 1))
    have e : (z+1)/c = z/c + (z%c+1)/c := by rw [← Nat.mul_add_div (NeZero.pos c), ← add_assoc, Nat.div_add_mod]
    simp only [e, Function.iterate_add_apply]
    --> ⊢ R (U^[z / c] (↑f (Fin.ofNat c z))) (U^[z / c] (U^[(z % c + 1) / c] (↑f (Fin.ofNat c (z + 1)))))
    induction z/c with
    --> ⊢ R (U^[0] (↑f (Fin.ofNat c z))) (U^[0] (U^[(z % c + 1) / c] (↑f (Fin.ofNat c (z + 1)))))
    | zero => simpa [Fin.add_def, Fin.ofNat] using f.2 (Fin.ofNat c z)
    --> n : ℕ;  g : R (U^[n] (↑f (Fin.ofNat c z))) (U^[n] (U^[(z % c + 1) / c] (↑f (Fin.ofNat c (z + 1)))))
    --> ⊢ R (U^[n + 1] (↑f (Fin.ofNat c z))) (U^[n + 1] (U^[(z % c + 1) / c] (↑f (Fin.ofNat c (z + 1)))))
    | succ n g => simpa only [Function.iterate_succ_apply'] using h _ _ g,
    by simp only [Nat.add_div_right _ (NeZero.pos c), Function.iterate_succ_apply', Fin.ofNat, Nat.add_mod_right]⟩⟩
  left_inv f := Subtype.ext (funext f.red)
  right_inv f := by ext i; /-> i : Fin c  ⊢ ↑((fun f => ⟨fun i => ↑f ↑i, ⋯⟩) ((fun f => ⟨fun z => U^[z / c] (↑f (Fin.ofNat c z)), ⋯⟩) f)) i = ↑f i -/ simp [Nat.div_eq_of_lt]
def Ok2 (a b s : ℕ) (f : ℕ → ℕ → Prop) := ∀ x y, ¬(f x y ∧ f (x+1) y) ∧ ¬(f x y ∧ f x (y+1)) ∧ f (x+a) y = f x (y+s) ∧ f x (y+b) = f x y
abbrev C2 (a b s) := Subtype (Ok2 a b s)
abbrev C3 (a b c s t : ℕ) := {f : ℕ → ℕ → ℕ → Prop // (∀ z, Ok2 a b s (f z)) ∧ ∀ z x y, ¬(f z x y ∧ f (z+1) x y) ∧ f (z+c) x y = f z x (y+t)}
def Z (a b c s t : ℕ) : ℝ := Nat.card (C3 a b c s t)
lemma Z0 {a b c s t} : 0 ≤ Z a b c s t := Nat.cast_nonneg _
lemma Zac (a b c s t) : Z a b c s t = Z c b a t s := by
  let F {a c s t} (f : C3 a b c s t) : C3 c b a t s := ⟨fun z x => f.1 x z, by have := f.2; /-> f : C3 a b c s t;  this : (∀ (z : ℕ), Ok2 a b s (↑f z)) ∧ ∀ (z x y : ℕ), ¬(↑f z x y ∧ ↑f (z + 1) x y) ∧ ↑f (z + c) x y = ↑f z x (y + t)  ⊢ (∀ (z : ℕ), Ok2 c b t ((fun z x => ↑f x z) z)) ∧ ∀ (z x y : ℕ), ¬((fun z x => ↑f x z) z x y ∧ (fun z x => ↑f x z) (z + 1) x y) ∧ (fun z x => ↑f x z) (z + a) x y = (fun z x => ↑f x z) z x (y + s) -/ simp_all [Ok2]⟩
  exact congrArg Nat.cast (Nat.card_congr ⟨F, F, fun _ => rfl, fun _ => rfl⟩)
lemma Zab (a b c) : Z a b c 0 0 = Z b a c 0 0 := by
  let F {a b} (f : C3 a b c 0 0) : C3 b a c 0 0 := ⟨fun z x y => f.1 z y x, by have := f.2; /-> f : C3 a b c 0 0;  this : (∀ (z : ℕ), Ok2 a b 0 (↑f z)) ∧ ∀ (z x y : ℕ), ¬(↑f z x y ∧ ↑f (z + 1) x y) ∧ ↑f (z + c) x y = ↑f z x (y + 0)  ⊢ (∀ (z : ℕ), Ok2 b a 0 ((fun z x y => ↑f z y x) z)) ∧ ∀ (z x y : ℕ), ¬((fun z x y => ↑f z y x) z x y ∧ (fun z x y => ↑f z y x) (z + 1) x y) ∧ (fun z x y => ↑f z y x) (z + c) x y = (fun z x y => ↑f z y x) z x (y + 0) -/ simp_all [Ok2]⟩
  exact congrArg Nat.cast (Nat.card_congr ⟨F, F, fun _ => rfl, fun _ => rfl⟩)
variable {a b s : ℕ}
lemma red2 (f : C2 a b s) (x y) : f.1 (x%a) ((y+x/a*s)%b) = f.1 x y := by
  rw [Function.Periodic.map_mod_nat fun y => (f.2 _ y).2.2.2]
  --> ⊢ ↑f (x % a) (y + x / a * s) = ↑f x y
  conv_rhs => rw [← Nat.mod_add_div x a]
  --> ⊢ ↑f (x % a) (y + x / a * s) = ↑f (x % a + a * (x / a)) y
  induction x/a generalizing y with
  --> ⊢ ↑f (x % a) (y + 0 * s) = ↑f (x % a + a * 0) y
  | zero => simp
  --> n : ℕ;  h : ∀ (y : ℕ), ↑f (x % a) (y + n * s) = ↑f (x % a + a * n) y
  --> ⊢ ↑f (x % a) (y + (n + 1) * s) = ↑f (x % a + a * (n + 1)) y
  | succ n h => rw [mul_add_one, ← add_assoc, (f.2 _ _).2.2.1, ← h]; /-> ⊢ ↑f (x % a) (y + (n + 1) * s) = ↑f (x % a) (y + s + n * s) -/ ring_nf
def sh (u v : ℕ) (f : C2 a b s) : C2 a b s := ⟨fun x y => f.1 (u+x) (v+y), fun x y => by simpa only [add_assoc] using f.2 (u+x) (v+y)⟩
def Dj (f g : C2 a b s) := ∀ x y, ¬(f.1 x y ∧ g.1 x y)
def T (a b s) := adj (@Dj a b s)
lemma Th : (T a b s).IsHermitian := by ext f g; /-> f g : C2 a b s  ⊢ (T a b s)ᴴ f g = T a b s f g -/ exact if_congr (by simp only [Dj, and_comm]) rfl rfl
variable [NeZero a] [NeZero b]
instance : Fintype (C2 a b s) := @Fintype.ofFinite _ <| Finite.of_injective (fun f (x : Fin a) (y : Fin b) => f.1 x y) fun f g h => by
  --> ⊢ f = g
  ext x y; rw [← red2 f, ← red2 g]; /-> x y : ℕ  ⊢ ↑f (x % a) ((y + x / a * s) % b) ↔ ↑g (x % a) ((y + x / a * s) % b) -/ exact (congrFun₂ h (Fin.ofNat _ _) (Fin.ofNat _ _)).to_iff
lemma Ztr (c t) (h : 0 < c) : Z a b c s t = ∑ f, (T a b s^c) f (sh 0 t f) := by
  have := NeZero.of_pos h
  --> this : NeZero c
  have e : C3 a b c s t ≃ Per (@Dj a b s) (sh 0 t) c := ⟨fun f => ⟨fun z => ⟨f.1 z, f.2.1 z⟩, fun z => ⟨fun x y => (f.2.2 z x y).1, by ext; /-> f : C3 a b c s t;  z : ℕ  ⊢ ↑((fun z => ⟨↑f z, ⋯⟩) (z + c)) x✝¹ x✝ ↔ ↑(sh 0 t ((fun z => ⟨↑f z, ⋯⟩) z)) x✝¹ x✝ -/ simp [sh, f.2.2, add_comm t]⟩⟩,
    fun f => ⟨fun z => (f.1 z).1, fun z => (f.1 z).2, fun z x y => ⟨(f.2 z).1 x y, by simp [f.2 z, sh, add_comm t]⟩⟩, fun _ => rfl, fun _ => rfl⟩
  rw [loop_sum, Z, Nat.card_congr (e.trans (perE (fun _ _ h _ _ => h _ _) c))]
  --> ⊢ ↑(Nat.card { f // ∀ (i : Fin c), Dj (f i) ((sh 0 t)^[(↑i + 1) / c] (f (i + 1))) }) = ∑ f, ∏ i, T a b s (f i) ((sh 0 t)^[(↑i + 1) / c] (f (i + 1)))
  simp [T, adj, prod_boole, Fintype.card_subtype]
lemma Ztr0 (c) (h : 0 < c) : Z a b c s 0 = (T a b s^c).trace := by simp [Ztr c 0 h, sh, trace]
def pt (z x y : ℕ) : Problem.Site := ![z, x, y]
lemma pt_mem {L z x y} : pt z x y ∈ Problem.cube L ↔ z < L ∧ x < L ∧ y < L := by simp [Problem.cube, pt, Fin.forall_fin_succ]
lemma red3 {M} (f : C3 M M M 0 0) (z x y) : f.1 (z%M) (x%M) (y%M) = f.1 z x y :=
  (red2 ⟨_, f.2.1 _⟩ x y).trans (Function.Periodic.map_mod_nat (f := (f.1 · x y)) (fun z => (f.2.2 z x y).2) z)
lemma cnt (L) : Problem.count L = Nat.card {S // S ⊆ Problem.cube L ∧ Problem.Independent S} :=
  (Nat.subtype_card _ (by simp)).symm
def res {M} (L) (f : C3 M M M 0 0) : {S // S ⊆ Problem.cube L ∧ Problem.Independent S} :=
  ⟨{p ∈ Problem.cube L | f.1 (p 0).toNat (p 1).toNat (p 2).toNat}, filter_subset _ _, fun p hp i hq => by
    --> ⊢ False
    have e (i) : (p i+1).toNat = (p i).toNat+1 := by simp [Problem.cube] at hp; have := hp.1 i; /-> hp : (∀ (a : Fin 3), 0 ≤ p a ∧ p a < ↑L) ∧ ↑f (p 0).toNat (p 1).toNat (p 2).toNat;  this : 0 ≤ p i ∧ p i < ↑L -/ omega
    have h := And.intro (mem_filter.1 hp).2 (mem_filter.1 hq).2
    --> h : ↑f (p 0).toNat (p 1).toNat (p 2).toNat ∧ ↑f ((p + Pi.single i 1) 0).toNat ((p + Pi.single i 1) 1).toNat ((p + Pi.single i 1) 2).toNat
    fin_cases i <;> simp [e] at h
    --> hq : p + Pi.single ((fun i => i) ⟨0, ⋯⟩) 1 ∈ {p ∈ Problem.cube L | ↑f (p 0).toNat (p 1).toNat (p 2).toNat}
    --> h : ↑f (p 0).toNat (p 1).toNat (p 2).toNat ∧ ↑f ((p 0).toNat + 1) (p 1).toNat (p 2).toNat
    exacts [(f.2.2 _ _ _).1 h, (f.2.1 _ _ _).1 h, (f.2.1 _ _ _).2.1 h]⟩
lemma cpos (L) : 0 < Problem.count L := card_pos.2 ⟨∅, by simp [Problem.Independent]⟩
instance (L) : Finite {S // S ⊆ Problem.cube L ∧ Problem.Independent S} := Nat.finite_of_card_ne_zero (cnt L ▸ cpos L).ne'
lemma res_inj {M} (h : 0 < M) : (@res M M).Injective := fun f g e => by
  --> ⊢ f = g
  ext z x y; rw [← red3 f, ← red3 g]
  --> z x y : ℕ  ⊢ ↑f (z % M) (x % M) (y % M) ↔ ↑g (z % M) (x % M) (y % M)
  have := congrArg (pt (z%M) (x%M) (y%M) ∈ ·.1) e
  --> this : (pt (z % M) (x % M) (y % M) ∈ ↑(res M f)) = (pt (z % M) (x % M) (y % M) ∈ ↑(res M g))
  simp only [res, Finset.mem_filter, pt_mem, Nat.mod_lt _ h, true_and] at this
  --> this : ↑f (pt (z % M) (x % M) (y % M) 0).toNat (pt (z % M) (x % M) (y % M) 1).toNat (pt (z % M) (x % M) (y % M) 2).toNat = ↑g (pt (z % M) (x % M) (y % M) 0).toNat (pt (z % M) (x % M) (y % M) 1).toNat (pt (z % M) (x % M) (y % M) 2).toNat
  exact this.to_iff

end
end

section -- L.Main


noncomputable section
open Finset Matrix Filter Numerics
section
variable {S P : Type} [Fintype S] [DecidableEq S] [Fintype P] (M N : ℕ) [NeZero M] [NeZero N]
lemma ray {A : Matrix S S ℝ} [Nonempty S] (h : A.IsHermitian) (p : P → S) (w : P → ℝ) {M} (e : Even M) :
    (∑ u, ∑ v, w u*w v*A (p u) (p v))^M ≤ (∑ u, ∑ v, w u*w v*(1 : Matrix S S ℝ) (p u) (p v))^M*(A^M).trace := by
  obtain ⟨l, a, b⟩ := spec h
  --> l : S → ℝ;  a : ∀ (c : ℕ), RCLike.re (A ^ c).trace = ∑ i, l i ^ c
  --> b : ∀ (v : S → ℝ), ∃ w, ∀ (c : ℕ), RCLike.re (star v ⬝ᵥ A ^ c *ᵥ v) = ∑ i, w i ^ 2 * l i ^ c
  obtain ⟨r, b⟩ := b (∑ u, Pi.single (p u) (w u))
  --> r : S → ℝ
  --> b : ∀ (c : ℕ), RCLike.re (star (∑ u, Pi.single (p u) (w u)) ⬝ᵥ A ^ c *ᵥ ∑ u, Pi.single (p u) (w u)) = ∑ i, r i ^ 2 * l i ^ c
  have k (c) : ∑ u, ∑ v, w u*w v*(A^c : Matrix S S ℝ) (p u) (p v) = ∑ i, r i^2*l i^(c:ℕ) := by
    rw [← b, star_trivial, sum_dotProduct]; /-> ⊢ … = RCLike.re (∑ i, Pi.single (p i) (w i) ⬝ᵥ A ^ c *ᵥ ∑ u, Pi.single (p u) (w u)) -/ simp [mulVec_sum, mul_sum, mul_assoc]
  have := k 1; have k := k 0; simp only [pow_one, pow_zero, mul_one, RCLike.re_to_real] at this k a
  --> a : ∀ (c : ℕ), (A ^ c).trace = ∑ i, l i ^ c
  --> this : ∑ x, ∑ x_1, w x * w x_1 * A (p x) (p x_1) = ∑ x, r x ^ 2 * l x
  --> k : ∑ x, ∑ x_1, w x * w x_1 * 1 (p x) (p x_1) = ∑ x, r x ^ 2
  obtain ⟨i, m⟩ := Finite.exists_max (|l ·|)
  --> i : S;  m : ∀ (x : S), |l x| ≤ |l i|
  rw [this, k, a, ← e.pow_abs]
  --> ⊢ |∑ x, r x ^ 2 * l x| ^ M ≤ (∑ x, r x ^ 2) ^ M * ∑ i, l i ^ M
  grw [← single_le_sum (fun i _ => e.pow_nonneg (l i)) (mem_univ i), ← e.pow_abs (l i), ← mul_pow, abs_sum_le_sum_abs, sum_mul]
  --> ⊢ (∑ i, |r i ^ 2 * l i|) ^ M ≤ (∑ i_1, r i_1 ^ 2 * |l i|) ^ M
  gcongr with j; /-> j : S;  a✝ : j ∈ univ  ⊢ |r j ^ 2 * l j| ≤ r j ^ 2 * |l i| -/ grw [abs_mul, abs_sq, m j]
lemma cyc (A : Matrix S S ℝ) : (A^M).trace = ∑ f : Fin M → S, ∏ i, A (f i) (f (i+1)) := by simpa [trace] using loop_sum A id M
lemma shf (f : Fin M → ℝ) : ∏ i, f (i+1) = ∏ i, f i := Equiv.prod_comp (.addRight 1) f
def sy (d : S → ℝ) (A : S → S → ℝ) : Matrix S S ℝ := of fun s t => d s*A s t*d t
lemma syh (d) {A : S → S → ℝ} (h : ∀ s t, A s t = A t s) : (sy d A).IsHermitian := by ext s t; simp [sy, h s t]; /-> s t : S  ⊢ d t * A t s * d s = d s * A t s * d t -/ ring
lemma cys (d) (A : S → S → ℝ) : (sy d A^M).trace = ∑ f : Fin M → S, ∏ i, d (f i)^2*A (f i) (f (i+1)) := by
  rw [cyc]; congr! 1 with f; simp only [sy, of_apply, sq, prod_mul_distrib, shf M (d <| f ·)]; /-> f : Fin M → S;  a✝ : f ∈ univ  ⊢ ((∏ x, d (f x)) * ∏ x, A (f x) (f (x + 1))) * ∏ x, d (f x) = ((∏ x, d (f x)) * ∏ x, d (f x)) * ∏ x, A (f x) (f (x + 1)) -/ ring
def wt {M N} [NeZero M] [NeZero N] (h : S → S → ℝ) (f : Fin M → Fin N → S) := ∏ i, ∏ j, h (f i j) (f i (j+1))^2*h (f i j) (f (i+1) j)^2
def Z2 (h : S → S → ℝ) := ∑ f : Fin M → Fin N → S, wt h f
def RR (h : S → S → ℝ) := sy (fun s : Fin N → S => ∏ j, h (s j) (s (j+1))) fun s t => ∏ j, h (s j) (t j)^2
lemma Z2t (h : S → S → ℝ) : Z2 M N h = (RR N h^M).trace := by simp [RR, cys, Z2, wt, prod_mul_distrib, prod_pow]
lemma Z2s (h : S → S → ℝ) : Z2 M N h = Z2 N M h := Fintype.sum_equiv (Equiv.piComm _) _ _ fun f => by rw [wt, Finset.prod_comm]; /-> ⊢ ∏ y, ∏ x, h (f x y) (f x (y + 1)) ^ 2 * h (f x y) (f (x + 1) y) ^ 2 = wt h ((Equiv.piComm fun a b => S) f) -/ exact prod_congr rfl fun _ _ => prod_congr rfl fun _ _ => mul_comm _ _
lemma Z2n (h : S → S → ℝ) : 0 ≤ Z2 M N h := by unfold Z2 wt; /-> ⊢ 0 ≤ ∑ f, ∏ i, ∏ j, h (f i j) (f i (j + 1)) ^ 2 * h (f i j) (f (i + 1) j) ^ 2 -/ positivity
lemma pairs (f : (Fin M → S × S) → ℝ) : ∑ x, f x = ∑ u : _ → S, ∑ v : _ → S, f fun i => (u i, v i) := by
  rw [← (Equiv.arrowProdEquivProdArrow _ _ _).symm.sum_comp, Fintype.sum_prod_type]; /-> ⊢ ∑ x, ∑ y, f ((Equiv.arrowProdEquivProdArrow (Fin M) (fun i => S) fun i => S).symm (x, y)) = ∑ u, ∑ v, f fun i => (u i, v i) -/ rfl
lemma sub2 (e : S → Fin 3 × Fin 3) (i : e.Injective) (R : Fin 3 → Fin 3 → Prop) [DecidableRel R] (r : ∀ a b, R a b ↔ ∃ s, e s = (a, b)) (g : Fin 3 → Fin 3 → ℝ) :
    (∑ u : Fin M → Fin M → _, ∑ v, wt g u*wt g v*if ∀ i j, R (u i j) (v i j) then 1 else 0) = Z2 M M fun s t => g (e s).1 (e t).1*g (e s).2 (e t).2 := by
  rw [← Fintype.sum_prod_type']; symm
  --> ⊢ (Z2 M M …) = ∑ x, wt g x.1 * wt g x.2 * if ∀ (i j : Fin M), R (x.1 i j) (x.2 i j) then 1 else 0
  refine Fintype.sum_of_injective (fun f => (fun i j => (e (f i j)).1, fun i j => (e (f i j)).2)) (fun f g h => funext₂ fun x y => i (congrArg (fun p => (p.1 x y, p.2 x y)) h)) _ _ (fun p n => ?_) fun f => by simp [r, wt, mul_pow, prod_mul_distrib]; /-> f : Fin M → Fin M → S  ⊢ (long) -/ ring
  --> p : (Fin M → Fin M → Fin 3) × (Fin M → Fin M → Fin 3)
  --> n : p ∉ Set.range fun f => (fun i j => (e (f i j)).1, fun i j => (e (f i j)).2)
  --> ⊢ (wt g p.1 * wt g p.2 * if ∀ (i j : Fin M), R (p.1 i j) (p.2 i j) then 1 else 0) = 0
  rw [if_neg, mul_zero]; simp only [r]; intro h; choose f h using h; /-> f : Fin M → Fin M → S;  h : ∀ (i j : Fin M), e (f i j) = (p.1 i j, p.2 i j)  ⊢ False -/ exact n ⟨f, by simp [h]⟩
end
def H0 (a b : Fin 5) := h0 a b
def H1 (a b : Fin 8) := h1 a b
lemma hs (a b) : h1 a b = h1 b a := by simp only [h1, g, and_comm, min_comm, max_comm]
lemma Fs (a b) : F a b = F b a := by simp only [F, min_comm, max_comm]
lemma ray3 (M) [NeZero M] (e : Even M) : Z2 M M H1^M ≤ Z2 M M H0^M*Problem.count M := by
  let G (a b : Fin 3) := g a b
  let f (u : Fin M → Fin M → Fin 3) (x y) := u (.ofNat M x) (.ofNat M y) = 2
  have k (u) : ∃ p : C2 M M 0, wt G u = 0 ∨ p.1 = f u := by
    by_cases h : wt G u = 0
    --> h : wt G u = 0
    · exact ⟨⟨fun _ _ => False, by simp [Ok2]⟩, .inl h⟩
    --> h : ¬wt G u = 0
    have a (x) : Fin.ofNat M (x+1) = .ofNat M x+1 ∧ Fin.ofNat M (x+M) = .ofNat M x := by simp [Fin.ofNat, Fin.add_def]
    refine ⟨⟨f u, fun x y => ?_⟩, .inr rfl⟩
    --> x y : ℕ
    --> ⊢ ¬(f u x y ∧ f u (x + 1) y) ∧ ¬(f u x y ∧ f u x (y + 1)) ∧ f u (x + M) y = f u x (y + 0) ∧ f u x (y + M) = f u x y
    have := prod_ne_zero_iff.1 (prod_ne_zero_iff.1 h (.ofNat M x) (mem_univ _)) (.ofNat M y) (mem_univ _)
    --> this : G (u (Fin.ofNat M x) (Fin.ofNat M y)) (u (Fin.ofNat M x) (Fin.ofNat M y + 1)) ^ 2 * G (u (Fin.ofNat M x) (Fin.ofNat M y)) (u (Fin.ofNat M x + 1) (Fin.ofNat M y)) ^ 2 ≠ 0
    simp only [f, a, add_zero, and_true]
    --> ⊢ ¬(u (Fin.ofNat M x) (Fin.ofNat M y) = 2 ∧ u (Fin.ofNat M x + 1) (Fin.ofNat M y) = 2) ∧ ¬(u (Fin.ofNat M x) (Fin.ofNat M y) = 2 ∧ u (Fin.ofNat M x) (Fin.ofNat M y + 1) = 2)
    constructor <;> exact fun ⟨p, q⟩ => this (by rw [p, q]; simp [G, g])
  choose p k using k
  --> p : (Fin M → Fin M → Fin 3) → C2 M M 0;  k : ∀ (u : Fin M → Fin M → Fin 3), wt G u = 0 ∨ ↑(p u) = f u
  have K (A : Matrix _ _ ℝ) (R : Prop → Prop → Prop) (u v) (B : ℝ) (h : (p u).1 = f u → (p v).1 = f v → ((∀ x y, R (f u x y) (f v x y)) ↔ ∀ i j, R (u i j = 2) (v i j = 2)) → A (p u) (p v) = B) : wt G u*wt G v*B = wt G u*wt G v*A (p u) (p v) := by
    rcases k u with a | a; simp [a]; rcases k v with b | b; /-> a : ↑(p u) = f u;  b : wt G v = 0 -/ simp [b]
    --> a : ↑(p u) = f u;  b : ↑(p v) = f v
    rw [h a b ⟨fun h i j => by simpa [f] using h i j, fun h _ _ => h _ _⟩]
  open Classical in have r := @ray _ _ _ _ _ _ ⟨p 0⟩ Th p (wt G) _ e
  --> r : (∑ u, ∑ v, wt G u * wt G v * T M M 0 (p u) (p v)) ^ M ≤ (∑ u, ∑ v, wt G u * wt G v * 1 (p u) (p v)) ^ M * (T M M 0 ^ M).trace
  rw [← Ztr0 _ (NeZero.pos M)] at r
  --> r : … ≤ … * Z M M M 0 0
  have := e.pow_nonneg (Z2 M M H0)
  --> this : 0 ≤ Z2 M M H0 ^ M
  grw [cnt, ← Nat.card_le_card_of_injective _ (res_inj (NeZero.pos M))]
  --> ⊢ Z2 M M H1 ^ M ≤ Z2 M M H0 ^ M * ↑(Nat.card (C3 M M M 0 0))
  refine le_of_eq_of_le (congrArg (·^M) ?_) (r.trans_eq (congrArg (·^M*Z M M M 0 0) (.symm ?_)))
  --> ⊢ Z2 M M H1 = ∑ u, ∑ v, wt G u * wt G v * T M M 0 (p u) (p v)
  · refine (sub2 M (fun s : Fin 8 => (⟨s/3, by omega⟩, .ofNat 3 s)) (by decide) (fun a b => ¬(a = 2 ∧ b = 2)) (by decide) G).symm.trans (sum_congr rfl fun u _ => sum_congr rfl fun v _ => K _ (fun a b => ¬(a ∧ b)) _ _ _ fun a b c => ?_)
    --> u : Fin M → Fin M → Fin 3;  x✝¹ : u ∈ univ;  v : Fin M → Fin M → Fin 3;  x✝ : v ∈ univ
    --> a : ↑(p u) = f u;  b : ↑(p v) = f v
    --> c : (∀ (x y : ℕ), ¬(f u x y ∧ f v x y)) ↔ ∀ (i j : Fin M), ¬(u i j = 2 ∧ v i j = 2)
    --> ⊢ T M M 0 (p u) (p v) = if ∀ (i j : Fin M), ¬(u i j = 2 ∧ v i j = 2) then 1 else 0
    simp only [T, adj, of_apply, Dj, a, b, c]
  --> ⊢ Z2 M M H0 = ∑ u, ∑ v, wt G u * wt G v * 1 (p u) (p v)
  · refine (sub2 M (fun s : Fin 5 => (⟨em s/3, by grind [Numerics.em]⟩, .ofNat 3 (em s))) (by decide) (fun a b => (a = 2) = (b = 2)) (by decide) G).symm.trans (sum_congr rfl fun u _ => sum_congr rfl fun v _ => K _ Eq _ _ _ fun a b c => ?_)
    --> u : Fin M → Fin M → Fin 3;  x✝¹ : u ∈ univ;  v : Fin M → Fin M → Fin 3;  x✝ : v ∈ univ
    --> a : ↑(p u) = f u;  b : ↑(p v) = f v
    --> c : (∀ (x y : ℕ), f u x y = f v x y) ↔ ∀ (i j : Fin M), (u i j = 2) = (v i j = 2)
    --> ⊢ 1 (p u) (p v) = if ∀ (i j : Fin M), (u i j = 2) = (v i j = 2) then 1 else 0
    simp only [Matrix.one_apply, Subtype.ext_iff, funext_iff, a, b, c]
def EZ : Matrix (Fin 1936) (Fin 1936) ℝ := of fun a b => E0 a b
lemma t0e : t0 = (EZ^64).trace := by
  have k {n} {A : ℕ → ℕ → ℝ} (h : EZ^(n+1) = of fun a b : Fin _ => A a b) : EZ^(n+1+n+1) = of fun a b : Fin _ => if pp (a/44)%8 = pp (a%44)%8 then ∑ c ∈ range 1936, A a c*A c b else 0 := by
    ext a b; rw [of_apply]; split_ifs with p
    --> a b : Fin 1936;  p : pp (↑a / 44) % 8 = pp (↑a % 44) % 8
    --> ⊢ (EZ ^ (n + 1 + n + 1)) a b = ∑ c ∈ range 1936, A (↑a) c * A c ↑b
    · rw [add_assoc, pow_add, h, Matrix.mul_apply, sum_range]; /-> ⊢ ∑ j, of (fun a b => A ↑a ↑b) a j * of (fun a b => A ↑a ↑b) j b = ∑ i, A ↑a ↑i * A ↑i ↑b -/ simp only [of_apply]
    --> a b : Fin 1936;  p : ¬pp (↑a / 44) % 8 = pp (↑a % 44) % 8  ⊢ (EZ ^ (n + 1 + n + 1)) a b = 0
    · rw [pow_succ', Matrix.mul_apply]; /-> ⊢ ∑ j, EZ a j * (EZ ^ (n + 1 + n)) j b = 0 -/ simp [EZ, E0, p]
  --> k : ∀ {n : ℕ} {A : ℕ → ℕ → ℝ}, (EZ ^ (n + 1) = of fun a b => A ↑a ↑b) → EZ ^ (n + 1 + n + 1) = of fun a b => if pp (↑a / 44) % 8 = pp (↑a % 44) % 8 then ∑ c ∈ range 1936, A (↑a) c * A c ↑b else 0
  rw [@k 31 E5 (@k 15 E4 (@k 7 E3 (@k 3 E2 (@k 1 E1 (@k 0 E0 (pow_one _)))))), t0, sum_range]; /-> ⊢ ∑ i, E6 ↑i ↑i = (of fun a b => if pp (↑a / 44) % 8 = pp (↑a % 44) % 8 then ∑ c ∈ range 1936, E5 (↑a) c * E5 c ↑b else 0).trace -/ exact sum_congr rfl fun _ _ => rfl
lemma ray2 (M m) [NeZero M] [NeZero m] (h : 64*m = M) : n1^(M*M) ≤ n0^(M*M)*((t0^m)^M*Z2 M M H1) := by
  have e : Even M := by grind
  let p (a : Fin 44) := Fin.ofNat 8 (pp a)
  have a := ray (syh (fun a : Fin 44 × Fin 44 => H1 (p a.1) (p a.2)) (A := fun a b => K a.1 b.1*K a.2 b.2) (by simp [K, hs, Fs])) id (fun a => zz a.1 a.2) e
  --> a : (∑ u, ∑ v, zz ↑u.1 ↑u.2 * zz ↑v.1 ↑v.2 * sy (fun a => H1 (p a.1) (p a.2)) (fun a b => K ↑a.1 ↑b.1 * K ↑a.2 ↑b.2) (id u) (id v)) ^ M ≤ (∑ u, ∑ v, zz ↑u.1 ↑u.2 * zz ↑v.1 ↑v.2 * 1 (id u) (id v)) ^ M * ((sy (fun a => H1 (p a.1) (p a.2)) fun a b => K ↑a.1 ↑b.1 * K ↑a.2 ↑b.2) ^ M).trace
  have b := ray (A := RR M H1) (syh _ (by simp [H1, hs])) (fun u : Fin M → _ => p ∘ u) (fun u => ∏ i, F (u i) (u (i+1))) e
  --> b : (∑ u, ∑ v, ((∏ i, F ↑(u i) ↑(u (i + 1))) * ∏ i, F ↑(v i) ↑(v (i + 1))) * RR M H1 (p ∘ u) (p ∘ v)) ^ M ≤ (∑ u, ∑ v, ((∏ i, F ↑(u i) ↑(u (i + 1))) * ∏ i, F ↑(v i) ↑(v (i + 1))) * 1 (p ∘ u) (p ∘ v)) ^ M * (RR M H1 ^ M).trace
  obtain ⟨c, d⟩ := @tr_pow _ _ _ EZ (by ext; simp [EZ, E0, Fs, and_comm]) 64 m (by decide) (NeZero.pos m)
  --> c : 0 ≤ (EZ ^ 64).trace;  d : (EZ ^ (64 * m)).trace ≤ (EZ ^ 64).trace ^ m
  have := (@tr_pow _ _ _ EZ (by ext; simp [EZ, E0, Fs, and_comm]) M 1 e one_pos).1
  --> this : 0 ≤ (EZ ^ M).trace
  rw [h] at d; rw [← Z2t] at b
  --> b : … ≤ … * Z2 M M H1;  d : (EZ ^ M).trace ≤ (EZ ^ 64).trace ^ m
  have := Z2n M M H1; have := e.pow_nonneg n0
  --> this✝ : 0 ≤ Z2 M M H1;  this : 0 ≤ n0 ^ M
  simp only [id, Matrix.one_apply, mul_boole, sum_ite_eq, mem_univ, if_true, cys, pairs] at a
  --> a : (∑ x, ∑ x_1, zz ↑x.1 ↑x.2 * zz ↑x_1.1 ↑x_1.2 * sy (fun a => H1 (p a.1) (p a.2)) … x x_1) ^ M ≤ (∑ x, zz ↑x.1 ↑x.2 * zz ↑x.1 ↑x.2) ^ M * ∑ x, ∑ x_1, ∏ x_2, H1 (p (x x_2)) (p (x_1 x_2)) ^ 2 * (K ↑(x x_2) ↑(x (x_2 + 1)) * K ↑(x_1 x_2) ↑(x_1 (x_2 + 1)))
  rw [pow_mul, pow_mul, t0e]; grw [← d]
  --> ⊢ (n1 ^ M) ^ M ≤ (n0 ^ M) ^ M * ((EZ ^ M).trace ^ M * Z2 M M H1)
  refine (pow_le_pow_left₀ (e.pow_nonneg _) (le_of_eq_of_le ?_ a) M).trans ?_
  --> ⊢ n1 ^ M = (∑ x, ∑ x_1, zz ↑x.1 ↑x.2 * zz ↑x_1.1 ↑x_1.2 * sy (fun a => H1 (p a.1) (p a.2)) (fun a b => K ↑a.1 ↑b.1 * K ↑a.2 ↑b.2) x x_1) ^ M
  · simp only [n1, sum_range, Fintype.sum_prod_type, sy, of_apply, H1, p, Fin.val_ofNat]
  --> ⊢ ((∑ x, zz ↑x.1 ↑x.2 * zz ↑x.1 ↑x.2) ^ M * ∑ x, ∑ x_1, ∏ x_2, H1 (p (x x_2)) (p (x_1 x_2)) ^ 2 * (K ↑(x x_2) ↑(x (x_2 + 1)) * K ↑(x_1 x_2) ↑(x_1 (x_2 + 1)))) ^ M ≤ …
  rw [mul_pow]; convert mul_le_mul_of_nonneg_left b (pow_nonneg this M) using 3 <;> try with_reducible rfl
  --> ⊢ (∑ x, zz ↑x.1 ↑x.2 * zz ↑x.1 ↑x.2) ^ M = n0 ^ M
  · simp only [n0, sum_range, Fintype.sum_prod_type]
  --> ⊢ … = ∑ u, ∑ v, ((∏ i, F ↑(u i) ↑(u (i + 1))) * ∏ i, F ↑(v i) ↑(v (i + 1))) * RR M H1 (p ∘ u) (p ∘ v)
  · congr! 2; simp [RR, sy, K, H1, p, prod_mul_distrib]; /-> x✝¹ : Fin M → Fin 44;  a✝¹ : x✝¹ ∈ univ;  x✝ : Fin M → Fin 44;  a✝ : x✝ ∈ univ  ⊢ (long) -/ ring
  --> ⊢ (EZ ^ M).trace ^ M = (∑ u, ∑ v, ((∏ i, F ↑(u i) ↑(u (i + 1))) * ∏ i, F ↑(v i) ↑(v (i + 1))) * 1 (p ∘ u) (p ∘ v)) ^ M
  · rw [cyc, ← (Equiv.piCongrRight fun _ : Fin M => @finProdFinEquiv 44 44).sum_comp, pairs]; congr! 3 with u _ v
    --> u : Fin M → Fin 44;  a✝¹ : u ∈ univ;  v : Fin M → Fin 44;  a✝ : v ∈ univ
    --> ⊢ ∏ i, EZ ((Equiv.piCongrRight fun x => finProdFinEquiv) (fun i => (u i, v i)) i) ((Equiv.piCongrRight fun x => finProdFinEquiv) (fun i => (u i, v i)) (i + 1)) = …
    simp [EZ, E0, finProdFinEquiv, Nat.add_mul_div_left, Nat.div_eq_of_lt, Nat.mod_eq_of_lt, prod_ite_zero, prod_mul_distrib, Matrix.one_apply, funext_iff, p, Fin.ext_iff]
    --> ⊢ (if ∀ (i : Fin M), pp ↑(u i) % 8 = pp ↑(v i) % 8 ∧ pp ↑(u (i + 1)) % 8 = pp ↑(v (i + 1)) % 8 then (∏ x, F ↑(u x) ↑(u (x + 1))) * ∏ x, F ↑(v x) ↑(v (x + 1)) else 0) = if ∀ (x : Fin M), pp ↑(u x) % 8 = pp ↑(v x) % 8 then (∏ x, F ↑(u x) ↑(u (x + 1))) * ∏ x, F ↑(v x) ↑(v (x + 1)) else 0
    exact if_congr ⟨fun h i => (h i).1, fun h i => ⟨h _, h _⟩⟩ rfl rfl
def YY (j : ℕ) : ℕ → ℕ → ℕ := j.rec y0 fun _ y a b => (∑ t ∈ range 5, Hn (a%5) t*y (a/5) (5*b+t))/1073741824+1
def en {j} (s : Fin j → Fin 5) : ℕ := finFunctionFinEquiv s
lemma enc {j} (a) (s : Fin j → Fin 5) : en (Fin.cons a s)/5 = en s ∧ en (Fin.cons a s)%5 = a := by
  have : en (Fin.cons a s) = a+en s*5 := by simp [en, Fin.sum_univ_succ, sum_mul, pow_succ, mul_assoc]
  omega
lemma Yb (h : Facts) (j s b) : ∑ t : Fin j → _, (∏ i, H0 (s i) (t i)^2)*x (rv j (en t) b) ≤ 4^j*YY j (en s) b := by
  induction j generalizing b with
  --> s : Fin 0 → Fin 5  ⊢ ∑ t, (∏ i, H0 (s i) (t i) ^ 2) * ↑(x (rv 0 (en t) b)) ≤ 4 ^ 0 * ↑(YY 0 (en s) b)
  | zero => simp [rv, YY, y0]
  | succ j I =>
    --> I : ∀ (s : Fin j → Fin 5) (b : ℕ), ∑ t, (∏ i, H0 (s i) (t i) ^ 2) * ↑(x (rv j (en t) b)) ≤ 4 ^ j * ↑(YY j (en s) b)
    --> s : Fin (j + 1) → Fin 5
    --> ⊢ ∑ t, (∏ i, H0 (s i) (t i) ^ 2) * ↑(x (rv (j + 1) (en t) b)) ≤ 4 ^ (j + 1) * ↑(YY (j + 1) (en s) b)
    induction s using Fin.consCases with | _ a s
    --> a : Fin 5;  s : Fin j → Fin 5
    --> ⊢ ∑ t, (∏ i, H0 (Fin.cons a s i) (t i) ^ 2) * ↑(x (rv (j + 1) (en t) b)) ≤ 4 ^ (j + 1) * ↑(YY (j + 1) (en (Fin.cons a s)) b)
    rw [← (Fin.consEquiv _).sum_comp, Fintype.sum_prod_type]
    --> ⊢ ∑ x, ∑ y, (∏ i, H0 (Fin.cons a s i) ((Fin.consEquiv fun i => Fin 5) (x, y) i) ^ 2) * ↑(Numerics.x (rv (j + 1) (en ((Fin.consEquiv fun i => Fin 5) (x, y))) b)) ≤ …
    simp [rv.eq_1 (j+1), Fin.consEquiv, enc, Fin.prod_univ_succ, mul_assoc, ← mul_sum, YY, sum_range]
    --> ⊢ ∑ x, H0 a x ^ 2 * ∑ i, (∏ x, H0 (s x) (i x) ^ 2) * ↑(Numerics.x (rv j (en i) (5 * b + ↑x))) ≤ 4 ^ (j + 1) * (↑((∑ i, Hn ↑a ↑i * Nat.rec (motive := fun x => ℕ → ℕ → ℕ) y0 (fun x y a b => (∑ i, Hn (a % 5) ↑i * y (a / 5) (5 * b + ↑i)) / 1073741824 + 1) j (en s) (5 * b + ↑i)) / 1073741824) + 1)
    have k (n : ℕ) : (n:ℝ)/1073741824 ≤ (n/1073741824 : ℕ)+1 := by rw [div_le_iff₀ (by simp)]; norm_cast; /-> ⊢ n ≤ (n / 1073741824 + 1) * 1073741824 -/ omega
    grw [← k, Nat.cast_sum, sum_div, mul_sum]; refine sum_le_sum fun t _ => ?_
    --> t : Fin 5;  x✝ : t ∈ univ
    --> ⊢ H0 a t ^ 2 * ∑ i, (∏ x, H0 (s x) (i x) ^ 2) * ↑(x (rv j (en i) (5 * b + ↑t))) ≤ 4 ^ (j + 1) * (↑(Hn ↑a ↑t * Nat.rec (motive := fun x => ℕ → ℕ → ℕ) y0 … j (en s) (5 * b + ↑t)) / 1073741824)
    grw [I, show H0 a t^2 ≤ _ from h.1 a a.2 t t.2, YY]; simp only [sum_range]; push_cast; apply le_of_eq; /-> ⊢ ↑(Hn ↑a ↑t) / 268435456 * (4 ^ j * ↑(Nat.rec (motive := fun x => ℕ → ℕ → ℕ) y0 … j (en s) (5 * b + ↑t))) = 4 ^ (j + 1) * (↑(Hn ↑a ↑t) * ↑(Nat.rec (motive := fun x => ℕ → ℕ → ℕ) y0 (fun x y a b => (∑ i, Hn (a % 5) ↑i * y (a / 5) (5 * b + ↑i)) / 1073741824 + 1) j (en s) (5 * b + ↑t)) / 1073741824) -/ ring
lemma strip (h : Facts) : ∃ C > 0, ∀ M [NeZero M], Z2 M 12 H0 ≤ (4^12*lam)^M*C := by
  let R : Matrix (Fin 12 → Fin 5) (Fin 12 → Fin 5) ℝ := of fun s t => ∏ j, H0 (s j) (s (j+1))^2*H0 (s j) (t j)^2
  obtain ⟨v, V⟩ : ∃ v : _ → ℝ, ∀ s, x (rv 12 (@en 12 s) 0) = v s := ⟨_, fun _ => rfl⟩
  --> v : (Fin 12 → Fin 5) → ℝ;  V : ∀ (s : Fin 12 → Fin 5), ↑(x (rv 12 (en s) 0)) = v s
  have a (s) : 1 ≤ v s := by simp [← V, x]
  have b (s t) : 0 ≤ R s t := by simp only [R, of_apply]; /-> ⊢ 0 ≤ ∏ j, H0 (s j) (s (j + 1)) ^ 2 * H0 (s j) (t j) ^ 2 -/ positivity
  have := h.2.2.1.1
  --> this : 0 < lam
  have c (s) : ∑ t, R s t*v t ≤ 4^12*lam*v s := by
    simp only [R, of_apply, prod_mul_distrib, mul_assoc, ← mul_sum, ← V]; grw [Yb h, mul_left_comm]; gcongr _*?_
    --> ⊢ (∏ x, H0 (s x) (s (x + 1)) ^ 2) * ↑(YY 12 (en s) 0) ≤ lam * ↑(x (rv 12 (en s) 0))
    have d (i : Fin 12) : s i = dg (en s) i := by rw [dg, en, ← finFunctionFinEquiv_symm_apply_val, Equiv.symm_apply_apply]
    simp only [H0, d]
    --> ⊢ (∏ x, h0 (dg (en s) ↑x) (dg (en s) ↑(x + 1)) ^ 2) * ↑(YY 12 (en s) 0) ≤ lam * ↑(x (rv 12 (en s) 0))
    rcases (Ne.ite_eq_left_iff one_ne_zero).1 (h.2.1 (en s) (Fin.is_lt _)) with k | k <;> rw [prod_range] at k
    --> k : ∏ i, nz (dg (en s) ↑i) (dg (en s) ((↑i + 1) % 12)) = 0
    · obtain ⟨i, m, k⟩ := prod_eq_zero_iff.1 k
      --> i : Fin 12;  m : i ∈ univ;  k : nz (dg (en s) ↑i) (dg (en s) ((↑i + 1) % 12)) = 0
      rw [prod_eq_zero m (by exact (Ne.ite_eq_left_iff zero_ne_one).1 k), zero_mul]; /-> ⊢ 0 ≤ lam * ↑(x (rv 12 (en s) 0)) -/ positivity
    --> k : (∏ i, H (dg (en s) ↑i) (dg (en s) ((↑i + 1) % 12))) * ↑(y12 (en s) 0) ≤ lam * ↑(x (rv 12 (en s) 0))
    exact k
  have d (n s) : (R^n *ᵥ v) s ≤ (4^12*lam)^n*v s := by
    induction n generalizing s with
    --> ⊢ (R ^ 0 *ᵥ v) s ≤ (4 ^ 12 * lam) ^ 0 * v s
    | zero => simp
    --> I : ∀ (s : Fin 12 → Fin 5), (R ^ n *ᵥ v) s ≤ (4 ^ 12 * lam) ^ n * v s
    --> ⊢ (R ^ (n + 1) *ᵥ v) s ≤ (4 ^ 12 * lam) ^ (n + 1) * v s
    | succ n I => grw [pow_succ', ← mulVec_mulVec, pow_succ, mul_assoc, ← c, mul_sum, mulVec, dotProduct]; /-> ⊢ ∑ i, R s i * (R ^ n *ᵥ v) i ≤ ∑ i, (4 ^ 12 * lam) ^ n * (R s i * v i) -/ exact sum_le_sum fun t _ => by have := b s t; grw [I]; /-> t : Fin 12 → Fin 5;  x✝ : t ∈ univ;  this : 0 ≤ R s t  ⊢ R s t * ((4 ^ 12 * lam) ^ n * v t) ≤ (4 ^ 12 * lam) ^ n * (R s t * v t) -/ linarith
  refine ⟨∑ s, v s, sum_pos (fun s _ => by linarith [a s]) univ_nonempty, fun M _ => (cyc M R).ge.trans ?_⟩
  --> M : ℕ;  x✝ : NeZero M  ⊢ (R ^ M).trace ≤ (4 ^ 12 * lam) ^ M * ∑ s, v s
  have p := Matrix.pow_apply_nonneg b M
  --> p : ∀ (i j : Fin 12 → Fin 5), 0 ≤ (R ^ M) i j
  rw [mul_sum]; /-> ⊢ (R ^ M).trace ≤ ∑ i, (4 ^ 12 * lam) ^ M * v i -/ exact sum_le_sum fun s m => ((le_mul_of_one_le_right (p s s) (a s)).trans (single_le_sum (fun t _ => mul_nonneg (p s t) (zero_le_one.trans (a t))) m)).trans (d M s)
theorem main : Facts → Lower (0.362246678) := fun h => by
  --> ⊢ Lower 0.362246678
  obtain ⟨C, c, s⟩ := strip h
  --> C : ℝ;  c : C > 0;  s : ∀ (M : ℕ) [inst : NeZero M], Z2 M 12 H0 ≤ (4 ^ 12 * lam) ^ M * C
  obtain ⟨_, _, _, _, k⟩ := h.2.2.1
  --> left✝³ : 0 < lam;  left✝² : 0 < t0;  left✝¹ : 0 < n0;  left✝ : 0 < n1
  --> k : 0.362246678 ≤ Real.log (n1 / n0) - Real.log t0 / 64 - Real.log (↑(4 ^ 12) * lam) / 12
  refine le_limsup_of_le (isBoundedUnder_of ⟨Real.log 2, fun L => div_le_of_le_mul₀ (by positivity) (by positivity) ?_⟩) fun b hb => ?_
  --> L : ℕ  ⊢ Real.log ↑(Problem.count L) ≤ Real.log 2 * ↑L ^ 3
  · have : Problem.count L ≤ 2^L^3 := by classical exact (card_le_card (@filter_subset _ _ (_) _)).trans (by simp [Problem.cube])
    have p := cpos L; grw [this]; /-> p : 0 < Problem.count L  ⊢ Real.log ↑(2 ^ L ^ 3) ≤ Real.log 2 * ↑L ^ 3 -/ simp [mul_comm]
  --> b : ℝ;  hb : ∀ᶠ (n : ℕ) in atTop, Real.log ↑(Problem.count n) / ↑n ^ 3 ≤ b  ⊢ 0.362246678 ≤ b
  refine k.trans (ge_of_tendsto (by simpa using (tendsto_const_div_atTop_nhds_zero_nat (Real.log C/2304)).const_add b) ?_)
  --> ⊢ ∀ᶠ (c : ℕ) in atTop, Real.log (n1 / n0) - Real.log t0 / 64 - Real.log (↑(4 ^ 12) * lam) / 12 ≤ b + Real.log C / 2304 / ↑c
  filter_upwards [(tendsto_id.const_mul_atTop' (show 0 < 192 by simp)).eventually hb, eventually_gt_atTop 0] with m u v
  --> m : ℕ;  u : Real.log ↑(Problem.count (192 * id m)) / ↑(192 * id m) ^ 3 ≤ b;  v : 0 < m
  --> ⊢ Real.log (n1 / n0) - Real.log t0 / 64 - Real.log (↑(4 ^ 12) * lam) / 12 ≤ b + Real.log C / 2304 / ↑m
  have := NeZero.of_pos v
  --> this : NeZero m
  have p (N) [NeZero N] : Z2 N (192*m) H0 ≤ Z2 N 12 H0^(16*m) := by
    rw [Z2s, Z2s N, Z2t, Z2t, show 192*m = 12*(16*m) by ring]; /-> ⊢ (RR N H0 ^ (12 * (16 * m))).trace ≤ (RR N H0 ^ 12).trace ^ (16 * m) -/ exact (tr_pow (syh _ (by simp [H0, h0, hs])) (by decide) (by omega)).2
  have r := pow_le_pow_left₀ (by positivity) (ray2 (192*m) (3*m) (by ring)) (192*m)
  --> r : (n1 ^ (192 * m * (192 * m))) ^ (192 * m) ≤ (n0 ^ (192 * m * (192 * m)) * ((t0 ^ (3 * m)) ^ (192 * m) * Z2 (192 * m) (192 * m) H1)) ^ (192 * m)
  have := cpos (192*m); have := Z2n (192*m) (192*m) H0; have := Z2n (192*m) 12 H0
  --> this✝¹ : 0 < Problem.count (192 * m);  this✝ : 0 ≤ Z2 (192 * m) (192 * m) H0
  --> this : 0 ≤ Z2 (192 * m) 12 H0
  grw [mul_pow, mul_pow, ray3 _ ⟨96*m, by ring⟩, p, s] at r
  --> r : … ≤ (n0 ^ (192 * m * (192 * m))) ^ (192 * m) * (((t0 ^ (3 * m)) ^ (192 * m)) ^ (192 * m) * ((((4 ^ 12 * lam) ^ (192 * m) * C) ^ (16 * m)) ^ (192 * m) * ↑(Problem.count (192 * m))))
  have r := Real.log_le_log (by positivity) r
  --> r : Real.log ((n1 ^ (192 * m * (192 * m))) ^ (192 * m)) ≤ Real.log (… * …)
  simp (disch := positivity) only [Real.log_pow, Real.log_mul, Real.log_div, id, Nat.cast_mul, Nat.cast_pow, Nat.cast_ofNat] at r u ⊢
  --> r : 192 * ↑m * (192 * ↑m * (192 * ↑m) * Real.log n1) ≤ 192 * ↑m * (192 * ↑m * (192 * ↑m) * Real.log n0) + (192 * ↑m * (192 * ↑m * (3 * ↑m * Real.log t0)) + (192 * ↑m * (16 * ↑m * (192 * ↑m * (12 * Real.log 4 + Real.log lam) + Real.log C)) + Real.log ↑(Problem.count (192 * m))))
  --> u : Real.log ↑(Problem.count (192 * m)) / (192 * ↑m) ^ 3 ≤ b
  --> ⊢ Real.log n1 - Real.log n0 - Real.log t0 / 64 - (12 * Real.log 4 + Real.log lam) / 12 ≤ b + Real.log C / 2304 / ↑m
  grw [← u]; field_simp; /-> ⊢ (((Real.log n1 - Real.log n0) * 64 - Real.log t0) * 12 - 64 * (12 * Real.log 4 + Real.log lam)) * 192 ^ 3 * ↑m ^ 3 * 2304 ≤ 64 * 12 * (Real.log ↑(Problem.count (192 * m)) * 2304 + 192 ^ 3 * ↑m ^ 2 * Real.log C) -/ linarith

end
end
```
